# The shift of B₂NH₂⁺ in a plasma: bounds proved in Lean

## Problem

I want rigorous lower and upper bounds on the change in the ground-state energy of the ion B₂NH₂⁺ (SMILES [B+]=NB) in a distorted geometry when it is put in a plasma, in hartree. Between every two charges, 1/r becomes exp(−μr)/r, as in Debye's theory, with μ = 0.041 per bohr. The change is the energy with this screening minus that without it. Otherwise the Hamiltonian is the nonrelativistic Coulomb one, with fixed point nuclei, and the energy includes their repulsion. The Lean file below gives their positions in bohr.

## Result

The exact value is between -11.206527 and 2.7599051.

## The claim in Lean 4

```lean
import Mathlib

open MeasureTheory

abbrev Space := EuclideanSpace ℝ (Fin 3)

/-- `N` quantum particles: their masses, their potential energy, and a condition on their wave function. -/
structure Particles (N : ℕ) where
  mass : Fin N → ℝ
  potential : (Fin N → Space) → ℝ
  Allowed : ((Fin N → Space) → ℝ) → Prop

def Particles.IsState {N : ℕ} (S : Particles N) (ψ : (Fin N → Space) → ℝ) : Prop :=
  ContDiff ℝ (⊤ : ℕ∞) ψ ∧ HasCompactSupport ψ ∧ S.Allowed ψ ∧ ∫ x, ψ x ^ 2 = 1

noncomputable def kinetic {N : ℕ} (mass : Fin N → ℝ) (ψ : (Fin N → Space) → ℝ)
    (x : Fin N → Space) : ℝ :=
  ∑ i, ∑ k, fderiv ℝ ψ x (Pi.single i (EuclideanSpace.single k 1)) ^ 2 / (2 * mass i)

noncomputable def Particles.energy {N : ℕ} (S : Particles N) (ψ : (Fin N → Space) → ℝ) : ℝ :=
  ∫ x, (kinetic S.mass ψ x + S.potential x * ψ x ^ 2)

noncomputable def Particles.groundEnergy {N : ℕ} (S : Particles N) : ℝ :=
  sInf (S.energy '' {ψ | S.IsState ψ})

/-- The Pauli principle for electrons, of which the first `up` have spin up and the rest spin down. -/
def Pauli {N : ℕ} (up : ℕ) (ψ : (Fin N → Space) → ℝ) : Prop :=
  ∀ i j : Fin N, i ≠ j → (i.val < up ↔ j.val < up) → ∀ x, ψ (x ∘ Equiv.swap i j) = -ψ x

/-- The Coulomb energy of electrons at `x`, among nuclei given as (charge, position). -/
noncomputable def coulomb {N : ℕ} (nuclei : List (ℝ × Space)) (x : Fin N → Space) : ℝ :=
  ∑ i, ((∑ j ∈ Finset.Iio i, 1 / ‖x i - x j‖) - (nuclei.map fun n => n.1 / ‖x i - n.2‖).sum)

/-- The Coulomb repulsion of the nuclei, with each pair counted once. -/
noncomputable def nuclearRepulsion : List (ℝ × Space) → ℝ
  | [] => 0
  | n :: rest => (rest.map fun m => n.1 * m.1 / ‖n.2 - m.2‖).sum + nuclearRepulsion rest

/-- `N` electrons, `up` of them with spin up, among fixed nuclei. -/
noncomputable def molecule (N up : ℕ) (nuclei : List (ℝ × Space)) : Particles N where
  mass _ := 1
  potential x := coulomb nuclei x + nuclearRepulsion nuclei
  Allowed := Pauli up

/-- The same particles, with a further condition on their wave function. -/
def Particles.restrict {N : ℕ} (S : Particles N) (P : ((Fin N → Space) → ℝ) → Prop) : Particles N :=
  { S with Allowed := fun ψ => S.Allowed ψ ∧ P ψ }

/-- The same particles, with `V` added to their potential energy. -/
def Particles.perturb {N : ℕ} (S : Particles N) (V : (Fin N → Space) → ℝ) : Particles N :=
  { S with potential := fun x => S.potential x + V x }

/-- The energy levels, by the min-max principle. They are counted from 0, with multiplicity. -/
noncomputable def Particles.level {N : ℕ} (S : Particles N) (k : ℕ) : ℝ :=
  sInf {E | ∃ ψ : Fin (k + 1) → (Fin N → Space) → ℝ, ∀ c : Fin (k + 1) → ℝ, ∑ a, c a ^ 2 = 1 →
    S.IsState (∑ a, c a • ψ a) ∧ S.energy (∑ a, c a • ψ a) ≤ E}

noncomputable def mean {N : ℕ} (f ψ : (Fin N → Space) → ℝ) : ℝ :=
  ∫ x, f x * ψ x ^ 2

/-- The value of `A` in the ground state, or its least value if there are several: the lower limit of
`A ψ` as the energy of `ψ` tends to the lowest. -/
noncomputable def Particles.groundValue {N : ℕ} (S : Particles N) (A : ((Fin N → Space) → ℝ) → ℝ) : ℝ :=
  sSup {a | ∃ ε > 0, ∀ ψ, S.IsState ψ → S.energy ψ ≤ S.groundEnergy + ε → a ≤ A ψ}

/-- The repulsion of the nuclei, if two unit charges a distance `r` apart have the energy `v r`. -/
noncomputable def screenedRepulsion (v : ℝ → ℝ) : List (ℝ × Space) → ℝ
  | [] => 0
  | n :: rest => (rest.map fun m => n.1 * m.1 * v ‖n.2 - m.2‖).sum + screenedRepulsion v rest

/-- `molecule`, with `v r` in place of every `1 / r`. -/
noncomputable def screened (v : ℝ → ℝ) (N up : ℕ) (nuclei : List (ℝ × Space)) : Particles N where
  mass _ := 1
  potential x := screenedRepulsion v nuclei +
    ∑ i, ((∑ j ∈ Finset.Iio i, v ‖x i - x j‖) - (nuclei.map fun n => n.1 * v ‖x i - n.2‖).sum)
  Allowed := Pauli up

noncomputable def nuclei : List (ℝ × Space) :=
  [(5, !₂[-0.005, -0.093, -3.184]), (7, !₂[-0.005, 0.108, -0.535]), (5, !₂[0.074, -0.074, 2.57]),
   (1, !₂[-0.164, -1.862, 3.509]), (1, !₂[-0.142, 1.94, 3.308])]

noncomputable def quantity : ℝ :=
  (screened (fun r => Real.exp (-0.041 * r) / r) 18 9 nuclei).groundEnergy -
    (molecule 18 9 nuclei).groundEnergy

def Claim (bound : ℝ) : Prop :=
  bound ≤ quantity
```

## Numerical facts

These assertions were checked in ball arithmetic. The proof assumes them, as the proposition `Facts` about exact real numbers, with their definitions in the namespace `Numerics`. A body of `...` stands for an array in the certificate.

```python
assert 0.0388460235<=(1-exp(-0.041*sqrt(7.057602)))/sqrt(7.057602)
assert (1-exp(-0.041*sqrt(7.057602)))/sqrt(7.057602)<=0.0388460255
assert 0.0365222492<=(1-exp(-0.041*sqrt(33.115118)))/sqrt(33.115118)
assert (1-exp(-0.041*sqrt(33.115118)))/sqrt(33.115118)<=0.0365222512
assert 0.0384926634<=(1-exp(-0.041*sqrt(9.680390)))/sqrt(9.680390)
assert (1-exp(-0.041*sqrt(9.680390)))/sqrt(9.680390)<=0.0384926654
assert 0.0356936518<=(1-exp(-0.041*sqrt(47.950891)))/sqrt(47.950891)
assert (1-exp(-0.041*sqrt(47.950891)))/sqrt(47.950891)<=0.0356936538
assert 0.0374391762<=(1-exp(-0.041*sqrt(20.260117)))/sqrt(20.260117)
assert (1-exp(-0.041*sqrt(20.260117)))/sqrt(20.260117)<=0.0374391782
assert 0.0393373314<=(1-exp(-0.041*sqrt(4.135309)))/sqrt(4.135309)
assert (1-exp(-0.041*sqrt(4.135309)))/sqrt(4.135309)<=0.0393373334
assert 0.0357777231<=(1-exp(-0.041*sqrt(46.297922)))/sqrt(46.297922)
assert (1-exp(-0.041*sqrt(46.297922)))/sqrt(46.297922)<=0.0357777251
assert 0.0376194819<=(1-exp(-0.041*sqrt(18.143642)))/sqrt(18.143642)
assert (1-exp(-0.041*sqrt(18.143642)))/sqrt(18.143642)<=0.0376194839
assert 0.0392402707<=(1-exp(-0.041*sqrt(4.647496)))/sqrt(4.647496)
assert (1-exp(-0.041*sqrt(4.647496)))/sqrt(4.647496)<=0.0392402727
assert 0.0379601156<=(1-exp(-0.041*sqrt(14.496089)))/sqrt(14.496089)
assert (1-exp(-0.041*sqrt(14.496089)))/sqrt(14.496089)<=0.0379601176
```

## Proof

Comments that start with `-->` or `/->` are Lean's own output: what is new in the first goal and its hypotheses before the next tactic, apart from very long entries. In them, … is a subterm that hasn't changed since that goal or hypothesis was last shown.

```lean
noncomputable section
def v (r:ℝ) := Real.exp (-0.041*r)/r
def K (x y:Space) : ℝ := ∫ t in (0:ℝ)..0.041, Real.exp (t * -‖x-y‖)
lemma K0 (x y) : 0 ≤ K x y := intervalIntegral.integral_nonneg (by norm_num) fun _ _ => (Real.exp_pos _).le
lemma K1 (x y) : K x y ≤ 0.041 := by
  have : K x y  ≤  ∫ t in (0:ℝ)..0.041, (1:ℝ) := by
    apply intervalIntegral.integral_mono_on (by norm_num)
    iterate 2 exact Continuous.intervalIntegrable (by fun_prop) _ _
    intro t h
    exact Real.exp_le_one_iff.2 (by nlinarith [h.1,norm_nonneg (x-y)])
  simpa using this
lemma Ks (x y) : K x y=K y x := by simp only [K,norm_sub_rev]
lemma tri (x y a) : K x a+K y a ≤ 0.041+K x y := by
  have : (∫ t in (0:ℝ)..0.041, Real.exp (t * -‖x-a‖)+Real.exp (t * -‖y-a‖))  ≤  ∫ t in (0:ℝ)..0.041, 1+Real.exp (t * -‖x-y‖) := by
    apply intervalIntegral.integral_mono_on (by norm_num)
    --> ⊢ IntervalIntegrable (fun u => Real.exp (u * -‖x - a‖) + Real.exp (u * -‖y - a‖)) volume 0 41e-3
    iterate 2 exact Continuous.intervalIntegrable (by fun_prop) _ _
    --> ⊢ ∀ x_1 ∈ Set.Icc 0 41e-3, Real.exp (x_1 * -‖x - a‖) + Real.exp (x_1 * -‖y - a‖) ≤ 1 + Real.exp (x_1 * -‖x - y‖)
    intro t h
    --> t : ℝ;  h : t ∈ Set.Icc 0 41e-3
    --> ⊢ Real.exp (t * -‖x - a‖) + Real.exp (t * -‖y - a‖) ≤ 1 + Real.exp (t * -‖x - y‖)
    have b (z:Space) : Real.exp (t * -‖z‖) ≤ 1 := Real.exp_le_one_iff.2 (by nlinarith [h.1,norm_nonneg z])
    have d := dist_triangle_right x y a
    --> d : dist x y ≤ dist x a + dist y a
    simp only [dist_eq_norm] at d
    --> d : ‖x - y‖ ≤ ‖x - a‖ + ‖y - a‖
    have e : t * -‖x-a‖+t * -‖y-a‖ ≤ t * -‖x-y‖ := by nlinarith [h.1]
    rw [←Real.exp_le_exp,Real.exp_add] at e
    --> e : Real.exp (t * -‖x - a‖) * Real.exp (t * -‖y - a‖) ≤ Real.exp (t * -‖x - y‖)
    nlinarith [b (x-a),b (y-a)]
  rw [intervalIntegral.integral_add,intervalIntegral.integral_add] at this
  --> this : (∫ (x_1 : ℝ) in 0..41e-3, Real.exp (x_1 * -‖x - a‖)) + ∫ (x : ℝ) in 0..41e-3, Real.exp (x * -‖y - a‖) ≤ (∫ (x : ℝ) in 0..41e-3, 1) + ∫ (x_1 : ℝ) in 0..41e-3, Real.exp (x_1 * -‖x - y‖)
  · simpa [K] using this
  --> this : (∫ (x_1 : ℝ) in 0..41e-3, Real.exp (x_1 * -‖x - a‖)) + ∫ (x : ℝ) in 0..41e-3, Real.exp (x * -‖y - a‖) ≤ …
  --> ⊢ IntervalIntegrable (fun t => 1) volume 0 41e-3
  all_goals exact Continuous.intervalIntegrable (by fun_prop) _ _
lemma Ke {x y:Space} (h:x≠y) : v ‖x-y‖=1/‖x-y‖-K x y := by
  rw [K,intervalIntegral.integral_comp_mul_right Real.exp (by simpa [sub_eq_zero] using h)]
  simp [v]
  ring
lemma num (x y:Space) (q l u:ℝ) (hq:0<q) (e:∑ i,(x i-y i)^2=q)
    (a:l ≤ (1-Real.exp (-0.041*√q))/√q) (b:(1-Real.exp (-0.041*√q))/√q ≤ u) :
    v ‖x-y‖=1/‖x-y‖-K x y ∧ l ≤ K x y ∧ K x y ≤ u := by
  have n : ‖x-y‖=√q := by simp [EuclideanSpace.norm_eq,←e]
  have k := @Ke x y (by rintro rfl; simp at e; /-> n : ‖x - x‖ = √q;  e : 0 = q  ⊢ False -/ linarith)
  --> k : v ‖x - y‖ = 1 / ‖x - y‖ - K x y
  refine ⟨k,?_⟩
  --> ⊢ l ≤ K x y ∧ K x y ≤ u
  rw [n,v] at k
  --> k : Real.exp (-41e-3 * √q) / √q = 1 / √q - K x y
  rw [sub_div] at a b
  --> a : l ≤ 1 / √q - Real.exp (-41e-3 * √q) / √q;  b : 1 / √q - Real.exp (-41e-3 * √q) / √q ≤ u
  constructor <;> linarith
abbrev X := Fin 18 → Space
lemma ae1 (i j:Fin 18) : ∀ᵐ x:X, j < i → x i≠x j := by
  by_cases h:j < i
  swap
  --> h : ¬j < i
  · simp [h]
  --> h : j < i
  let L : X →ₗ[ℝ] Space := (LinearMap.proj i : X →ₗ[ℝ] Space)-LinearMap.proj j
  have := Measure.addHaar_submodule (volume:Measure X) L.ker (by
    --> ⊢ L.ker ≠ ⊤
    intro e
    --> e : L.ker = ⊤  ⊢ False
    obtain ⟨z,hz⟩ := exists_ne (0:Space)
    --> z : Space;  hz : z ≠ 0
    have : Pi.single i z ∈ L.ker := by rw [e]; /-> ⊢ Pi.single i z ∈ ⊤ -/ trivial
    simp [L,h.ne,hz] at this)
  --> this : volume ↑L.ker = 0
  filter_upwards [measure_eq_zero_iff_ae_notMem.1 this] with x hx _
  --> x : X;  hx : x ∉ ↑L.ker
  simpa [L,sub_eq_zero] using hx
lemma cmpI (f g p:X→ℝ) (l u:ℝ) (hl:l ≤ 0) (hu:0 ≤ u) (hp:∫ x,p x=1) (p0:∀ x,0 ≤ p x)
    (m:Measurable g) (b:∀ᵐ x,l ≤ g x ∧ g x ≤ u) :
    (∫ x,f x)+l ≤ (∫ x,f x+g x*p x) ∧ (∫ x,f x+g x*p x)+ -u ≤ ∫ x,f x := by
  have ip := integrable_of_integral_eq_one hp
  --> ip : Integrable p volume
  have ig : Integrable (fun x=>g x*p x) := ip.bdd_mul (c:=u-l) m.aestronglyMeasurable
    (b.mono fun x h=>abs_le.2 ⟨by linarith,by linarith⟩)
  by_cases h:Integrable f
  --> h : Integrable f volume
  · have a := integral_mono_ae (ip.const_mul l) ig (b.mono fun x h=>mul_le_mul_of_nonneg_right h.1 (p0 x))
    --> a : ∫ (x : X), l * p x ≤ ∫ (x : X), g x * p x
    have c := integral_mono_ae ig (ip.const_mul u) (b.mono fun x h=>mul_le_mul_of_nonneg_right h.2 (p0 x))
    --> c : ∫ (x : X), g x * p x ≤ ∫ (x : X), u * p x
    rw [integral_const_mul,hp] at a c
    --> a : l * 1 ≤ ∫ (x : X), g x * p x;  c : ∫ (x : X), g x * p x ≤ u * 1
    rw [integral_add h ig]
    --> ⊢ (∫ (x : X), f x) + l ≤ (∫ (a : X), f a) + ∫ (a : X), g a * p a ∧ ((∫ (a : X), f a) + ∫ (a : X), g a * p a) + -u ≤ ∫ (x : X), f x
    constructor <;> linarith
  --> h : ¬Integrable f volume
  · have : ¬Integrable (fun x=>f x+g x*p x) := fun k=>h ((k.sub ig).congr (.of_forall fun x=>by simp))
    simp [integral_undef h,integral_undef this,hl,hu]
lemma cmpS {α} (s:Set α) (f g:α→ℝ) (a b:ℝ) (ha:a ≤ 0) (h:∀ x∈s,f x+a ≤ g x ∧ g x+b ≤ f x) : sInf (f '' s)+a ≤ sInf (g '' s) := by
  rcases s.eq_empty_or_nonempty with rfl|n
  --> h : ∀ x ∈ ∅, f x + a ≤ g x ∧ g x + b ≤ f x  ⊢ sInf (f '' ∅) + a ≤ sInf (g '' ∅)
  · simpa
  --> n : s.Nonempty
  by_cases B:BddBelow (f '' s)
  --> B : BddBelow (f '' s)
  · apply le_csInf (n.image _)
    --> ⊢ ∀ b ∈ g '' s, sInf (f '' s) + a ≤ b
    rintro _ ⟨x,k,rfl⟩
    --> x : α;  k : x ∈ s  ⊢ sInf (f '' s) + a ≤ g x
    linarith [h x k,csInf_le B ⟨x,k,rfl⟩]
  --> B : ¬BddBelow (f '' s)
  · have C:¬BddBelow (g '' s) := by
      rintro ⟨c,d⟩
      --> c : ℝ;  d : c ∈ lowerBounds (g '' s)  ⊢ False
      refine B ⟨c+b,?_⟩
      --> ⊢ c + b ∈ lowerBounds (f '' s)
      rintro _ ⟨x,k,rfl⟩
      --> x : α;  k : x ∈ s  ⊢ c + b ≤ f x
      linarith [h x k,d ⟨x,k,rfl⟩]
    simpa [Real.sInf_of_not_bddBelow B,Real.sInf_of_not_bddBelow C]
def p0 : Space := !₂[-0.005, -0.093, -3.184]
def p1 : Space := !₂[-0.005, 0.108, -0.535]
def p2 : Space := !₂[0.074, -0.074, 2.57]
def p3 : Space := !₂[-0.164, -1.862, 3.509]
def p4 : Space := !₂[-0.142, 1.94, 3.308]
lemma nu : nuclei=[(5,p0),(7,p1),(5,p2),(1,p3),(1,p4)] := rfl
def U (x) := 5*K x p0+7*K x p1+5*K x p2+K x p3+K x p4
def NN := nuclearRepulsion nuclei-screenedRepulsion v nuclei
lemma nums (h:Facts) : 4.933525 ≤ NN ∧ NN ≤ 4.933527 ∧ ∀ x,U x ≤ 0.749671 := by
  obtain ⟨a01,b01,a02,b02,a12,b12,a03,b03,a13,b13,a23,b23,a04,b04,a14,b14,a24,b24,a34,b34⟩ := h
  --> a01 : 388460235e-10 ≤ (1 - Real.exp (-41e-3 * √7.057602)) / √7.057602
  --> b01 : (1 - Real.exp (-41e-3 * √7.057602)) / √7.057602 ≤ 388460255e-10
  --> a02 : 365222492e-10 ≤ (1 - Real.exp (-41e-3 * √33.115118)) / √33.115118
  --> b02 : (1 - Real.exp (-41e-3 * √33.115118)) / √33.115118 ≤ 365222512e-10
  --> a12 : 384926634e-10 ≤ (1 - Real.exp (-41e-3 * √9.680390)) / √9.680390
  --> b12 : (1 - Real.exp (-41e-3 * √9.680390)) / √9.680390 ≤ 384926654e-10
  --> a03 : 356936518e-10 ≤ (1 - Real.exp (-41e-3 * √47.950891)) / √47.950891
  --> b03 : (1 - Real.exp (-41e-3 * √47.950891)) / √47.950891 ≤ 356936538e-10
  --> a13 : 374391762e-10 ≤ (1 - Real.exp (-41e-3 * √20.260117)) / √20.260117
  --> b13 : (1 - Real.exp (-41e-3 * √20.260117)) / √20.260117 ≤ 374391782e-10
  --> a23 : 393373314e-10 ≤ (1 - Real.exp (-41e-3 * √4.135309)) / √4.135309
  --> b23 : (1 - Real.exp (-41e-3 * √4.135309)) / √4.135309 ≤ 393373334e-10
  --> a04 : 357777231e-10 ≤ (1 - Real.exp (-41e-3 * √46.297922)) / √46.297922
  --> b04 : (1 - Real.exp (-41e-3 * √46.297922)) / √46.297922 ≤ 357777251e-10
  --> a14 : 376194819e-10 ≤ (1 - Real.exp (-41e-3 * √18.143642)) / √18.143642
  --> b14 : (1 - Real.exp (-41e-3 * √18.143642)) / √18.143642 ≤ 376194839e-10
  --> a24 : 392402707e-10 ≤ (1 - Real.exp (-41e-3 * √4.647496)) / √4.647496
  --> b24 : (1 - Real.exp (-41e-3 * √4.647496)) / √4.647496 ≤ 392402727e-10
  --> a34 : 379601156e-10 ≤ (1 - Real.exp (-41e-3 * √14.496089)) / √14.496089
  --> b34 : (1 - Real.exp (-41e-3 * √14.496089)) / √14.496089 ≤ 379601176e-10 ∧ True
  obtain ⟨e01,_,_⟩ := num p0 p1 7.057602 0.0388460235 0.0388460255 (by norm_num) (by simp [p0,p1,Fin.sum_univ_three]; norm_num) (by convert a01 using 1 <;> norm_num) (by convert b01 using 1 <;> norm_num)
  --> e01 : v ‖p0 - p1‖ = 1 / ‖p0 - p1‖ - K p0 p1;  left✝ : 388460235e-10 ≤ K p0 p1
  --> right✝ : K p0 p1 ≤ 388460255e-10
  obtain ⟨e02,_,_⟩ := num p0 p2 33.115118 0.0365222492 0.0365222512 (by norm_num) (by simp [p0,p2,Fin.sum_univ_three]; norm_num) (by convert a02 using 1 <;> norm_num) (by convert b02 using 1 <;> norm_num)
  --> e02 : v ‖p0 - p2‖ = 1 / ‖p0 - p2‖ - K p0 p2;  left✝ : 365222492e-10 ≤ K p0 p2
  --> right✝ : K p0 p2 ≤ 365222512e-10
  obtain ⟨e12,_,_⟩ := num p1 p2 9.680390 0.0384926634 0.0384926654 (by norm_num) (by simp [p1,p2,Fin.sum_univ_three]; norm_num) (by convert a12 using 1 <;> norm_num) (by convert b12 using 1 <;> norm_num)
  --> e12 : v ‖p1 - p2‖ = 1 / ‖p1 - p2‖ - K p1 p2;  left✝ : 384926634e-10 ≤ K p1 p2
  --> right✝ : K p1 p2 ≤ 384926654e-10
  obtain ⟨e03,_,_⟩ := num p0 p3 47.950891 0.0356936518 0.0356936538 (by norm_num) (by simp [p0,p3,Fin.sum_univ_three]; norm_num) (by convert a03 using 1 <;> norm_num) (by convert b03 using 1 <;> norm_num)
  --> e03 : v ‖p0 - p3‖ = 1 / ‖p0 - p3‖ - K p0 p3;  left✝ : 356936518e-10 ≤ K p0 p3
  --> right✝ : K p0 p3 ≤ 356936538e-10
  obtain ⟨e13,_,_⟩ := num p1 p3 20.260117 0.0374391762 0.0374391782 (by norm_num) (by simp [p1,p3,Fin.sum_univ_three]; norm_num) (by convert a13 using 1 <;> norm_num) (by convert b13 using 1 <;> norm_num)
  --> e13 : v ‖p1 - p3‖ = 1 / ‖p1 - p3‖ - K p1 p3;  left✝ : 374391762e-10 ≤ K p1 p3
  --> right✝ : K p1 p3 ≤ 374391782e-10
  obtain ⟨e23,_,_⟩ := num p2 p3 4.135309 0.0393373314 0.0393373334 (by norm_num) (by simp [p2,p3,Fin.sum_univ_three]; norm_num) (by convert a23 using 1 <;> norm_num) (by convert b23 using 1 <;> norm_num)
  --> e23 : v ‖p2 - p3‖ = 1 / ‖p2 - p3‖ - K p2 p3;  left✝ : 393373314e-10 ≤ K p2 p3
  --> right✝ : K p2 p3 ≤ 393373334e-10
  obtain ⟨e04,_,_⟩ := num p0 p4 46.297922 0.0357777231 0.0357777251 (by norm_num) (by simp [p0,p4,Fin.sum_univ_three]; norm_num) (by convert a04 using 1 <;> norm_num) (by convert b04 using 1 <;> norm_num)
  --> e04 : v ‖p0 - p4‖ = 1 / ‖p0 - p4‖ - K p0 p4;  left✝ : 357777231e-10 ≤ K p0 p4
  --> right✝ : K p0 p4 ≤ 357777251e-10
  obtain ⟨e14,_,_⟩ := num p1 p4 18.143642 0.0376194819 0.0376194839 (by norm_num) (by simp [p1,p4,Fin.sum_univ_three]; norm_num) (by convert a14 using 1 <;> norm_num) (by convert b14 using 1 <;> norm_num)
  --> e14 : v ‖p1 - p4‖ = 1 / ‖p1 - p4‖ - K p1 p4;  left✝ : 376194819e-10 ≤ K p1 p4
  --> right✝ : K p1 p4 ≤ 376194839e-10
  obtain ⟨e24,_,_⟩ := num p2 p4 4.647496 0.0392402707 0.0392402727 (by norm_num) (by simp [p2,p4,Fin.sum_univ_three]; norm_num) (by convert a24 using 1 <;> norm_num) (by convert b24 using 1 <;> norm_num)
  --> e24 : v ‖p2 - p4‖ = 1 / ‖p2 - p4‖ - K p2 p4;  left✝ : 392402707e-10 ≤ K p2 p4
  --> right✝ : K p2 p4 ≤ 392402727e-10
  obtain ⟨e34,_,_⟩ := num p3 p4 14.496089 0.0379601156 0.0379601176 (by norm_num) (by simp [p3,p4,Fin.sum_univ_three]; norm_num) (by convert a34 using 1 <;> norm_num) (by convert b34 using 1 <;> norm_num)
  --> e34 : v ‖p3 - p4‖ = 1 / ‖p3 - p4‖ - K p3 p4;  left✝ : 379601156e-10 ≤ K p3 p4
  --> right✝ : K p3 p4 ≤ 379601176e-10
  simp only [NN,nu,nuclearRepulsion,screenedRepulsion,List.map,List.sum_cons,List.sum_nil,e01,e02,e12,e03,e13,e23,e04,e14,e24,e34,div_eq_mul_inv]
  refine ⟨by linarith,by linarith,fun x=>?_⟩
  --> x : Space
  simp only [U,Ks x]
  --> ⊢ 5 * K p0 x + 7 * K p1 x + 5 * K p2 x + K p3 x + K p4 x ≤ 0.749671
  linarith [tri p0 p2 x,tri p1 p3 x,tri p1 p4 x,K1 p1 x]
def W (x:X) := (screened v 18 9 nuclei).potential x-(molecule 18 9 nuclei).potential x
lemma We : ∀ᵐ x:X,W x= -NN+∑ i,U (x i)-∑ i,∑ j∈Finset.Iio i,K (x i) (x j) := by
  have a (p:Space) : ∀ᵐ x:X,∀ i,x i≠p := ae_all_iff.2 fun i=>Measure.ae_eval_ne (fun _:Fin 18=>(volume:Measure Space)) i p
  filter_upwards [a p0,a p1,a p2,a p3,a p4,ae_all_iff.2 fun i=>ae_all_iff.2 (ae1 i)] with x a b c d e f
  --> x : X;  a : ∀ (i : Fin 18), x i ≠ p0;  b : ∀ (i : Fin 18), x i ≠ p1;  c : ∀ (i : Fin 18), x i ≠ p2
  --> d : ∀ (i : Fin 18), x i ≠ p3;  e : ∀ (i : Fin 18), x i ≠ p4
  --> f : ∀ (i i_1 : Fin 18), i_1 < i → x i ≠ x i_1
  have g (i) : ∑ j∈Finset.Iio i,v ‖x i-x j‖=∑ j∈Finset.Iio i,(1/‖x i-x j‖-K (x i) (x j)) :=
    Finset.sum_congr rfl fun j h=>Ke (f i j (Finset.mem_Iio.1 h))
  have h (i) : (nuclei.map fun n=>n.1*v ‖x i-n.2‖).sum=(nuclei.map fun n=>n.1/‖x i-n.2‖).sum-U (x i) := by
    simp only [nu,List.map,List.sum_cons,List.sum_nil,U,Ke (a i),Ke (b i),Ke (c i),Ke (d i),Ke (e i)]
    --> ⊢ 5 * (1 / ‖x i - p0‖ - K (x i) p0) + (7 * (1 / ‖x i - p1‖ - K (x i) p1) + (5 * (1 / ‖x i - p2‖ - K (x i) p2) + (1 * (1 / ‖x i - p3‖ - K (x i) p3) + (1 * (1 / ‖x i - p4‖ - K (x i) p4) + 0)))) = 5 / ‖x i - p0‖ + (7 / ‖x i - p1‖ + (5 / ‖x i - p2‖ + (1 / ‖x i - p3‖ + (1 / ‖x i - p4‖ + 0)))) - (5 * K (x i) p0 + 7 * K (x i) p1 + 5 * K (x i) p2 + K (x i) p3 + K (x i) p4)
    ring
  simp only [W,screened,molecule,coulomb,g,h,NN,Finset.sum_sub_distrib]
  ring
lemma pairs (f:Fin 18→ℝ) : ∑ i,∑ j∈Finset.Iio i,(f i+f j)=17*∑ i,f i := by
  simp only [Finset.sum_add_distrib]
  --> ⊢ ∑ x, ∑ x_1 < x, f x + ∑ x, ∑ x < x, f x = 17 * ∑ x, f x
  rw [Finset.sum_comm' (f:=fun _ j=>f j) (t':=Finset.univ) (s':=fun j=>Finset.Ioi j) (by simp),←Finset.sum_add_distrib,Finset.mul_sum]
  --> ⊢ ∑ x, (∑ x_1 < x, f x + ∑ x_1 > x, f x) = ∑ i, 17 * f i
  refine Finset.sum_congr rfl fun i _=>?_
  --> i : Fin 18;  x✝ : i ∈ Finset.univ  ⊢ ∑ x < i, f i + ∑ x > i, f i = 17 * f i
  rw [Finset.sum_const,Finset.sum_const,←add_smul,show (Finset.Iio i).card+(Finset.Ioi i).card=17 by simp; /-> ⊢ ↑i + (17 - ↑i) = 17 -/ omega]
  --> ⊢ 17 • f i = 17 * f i
  simp
lemma Wb (h:Facts) : ∀ᵐ x:X,(-11.206527) ≤ W x ∧ W x ≤ 2.759905 := by
  obtain ⟨a,b,c⟩ := nums h
  --> a : 4.933525 ≤ NN;  b : NN ≤ 4.933527;  c : ∀ (x : Space), U x ≤ 0.749671
  filter_upwards [We] with x e
  --> x : X;  e : W x = -NN + ∑ i, U (x i) - ∑ i, ∑ j < i, K (x i) (x j)
  have u0 : 0 ≤ ∑ i,U (x i) := Finset.sum_nonneg fun i _=>by
    --> i : Fin 18;  x✝ : i ∈ Finset.univ  ⊢ 0 ≤ U (x i)
    have k := K0 (x i)
    --> k : ∀ (y : Space), 0 ≤ K (x i) y
    unfold U
    --> ⊢ 0 ≤ 5 * K (x i) p0 + 7 * K (x i) p1 + 5 * K (x i) p2 + K (x i) p3 + K (x i) p4
    linarith [k p0,k p1,k p2,k p3,k p4]
  have u1 := Finset.sum_le_sum (s:=Finset.univ) fun i _=>c (x i)
  --> u1 : ∑ i, U (x i) ≤ ∑ i, 0.749671
  have t (y z) : (U y/19-0.0205)+(U z/19-0.0205) ≤ K y z := by
    have k := tri y z
    --> k : ∀ (a : Space), K y a + K z a ≤ 41e-3 + K y z
    unfold U
    --> ⊢ (5 * K y p0 + 7 * K y p1 + 5 * K y p2 + K y p3 + K y p4) / 19 - 205e-4 + ((5 * K z p0 + 7 * K z p1 + 5 * K z p2 + K z p3 + K z p4) / 19 - 205e-4) ≤ K y z
    linarith [k p0,k p1,k p2,k p3,k p4]
  have r (y z) : K y z ≤ 0.0205+0.0205 := by linarith [K1 y z]
  have k0 := Finset.sum_le_sum (s:=Finset.univ) fun i _=>Finset.sum_le_sum (s:=Finset.Iio i) fun j _=>t (x i) (x j)
  --> k0 : ∑ i, ∑ i_1 < i, (U (x i) / 19 - 205e-4 + (U (x i_1) / 19 - 205e-4)) ≤ ∑ i, ∑ i_1 < i, K (x i) (x i_1)
  have k1 := Finset.sum_le_sum (s:=Finset.univ) fun i _=>Finset.sum_le_sum (s:=Finset.Iio i) fun j _=>r (x i) (x j)
  --> k1 : ∑ i, ∑ i_1 < i, K (x i) (x i_1) ≤ ∑ i, ∑ i < i, (205e-4 + 205e-4)
  rw [pairs (fun i=>U (x i)/19-0.0205),Finset.sum_sub_distrib,←Finset.sum_div] at k0
  --> k0 : 17 * ((∑ i, U (x i)) / 19 - ∑ x, 205e-4) ≤ ∑ i, ∑ i_1 < i, K (x i) (x i_1)
  rw [pairs (fun _=>0.0205)] at k1
  --> k1 : ∑ i, ∑ i_1 < i, K (x i) (x i_1) ≤ 17 * ∑ i, 205e-4
  simp only [Finset.sum_const,Finset.card_univ,Fintype.card_fin,nsmul_eq_mul,Nat.cast_ofNat] at u1 k0 k1
  --> u1 : ∑ i, U (x i) ≤ 18 * 0.749671
  --> k0 : 17 * ((∑ i, U (x i)) / 19 - 18 * 205e-4) ≤ ∑ i, ∑ i_1 < i, K (x i) (x i_1)
  --> k1 : ∑ i, ∑ i_1 < i, K (x i) (x i_1) ≤ 17 * (18 * 205e-4)
  constructor <;> linarith
theorem main : Facts → Claim (-11.206527) ∧ ¬Claim (2.7599051) := by
  intro h
  --> h : Facts
  let S := screened v 18 9 nuclei
  let C := molecule 18 9 nuclei
  have m : Measurable W := by
    unfold W
    --> ⊢ Measurable fun x => (screened v 18 9 nuclei).potential x - (molecule 18 9 nuclei).potential x
    simp only [screened,molecule,coulomb,nu,List.map,List.sum_cons,List.sum_nil,v]
    fun_prop
  have k (ψ) (s:C.IsState ψ) : C.energy ψ+(-11.206527) ≤ S.energy ψ ∧ S.energy ψ+ -2.759905 ≤ C.energy ψ := by
    have e : S.energy ψ=∫ x,(kinetic C.mass ψ x+C.potential x*ψ x^2)+W x*ψ x^2 := by
      refine integral_congr_ae (.of_forall fun x=>?_)
      --> x : Fin 18 → Space  ⊢ (fun x => kinetic S.mass ψ x + S.potential x * ψ x ^ 2) x = (fun x => …) x
      change kinetic C.mass ψ x+S.potential x*ψ x^2=(kinetic C.mass ψ x+C.potential x*ψ x^2)+(S.potential x-C.potential x)*ψ x^2
      ring
    rw [e]
    --> ⊢ C.energy ψ + -11.206527 ≤ ∫ (x : Fin 18 → Space), kinetic C.mass ψ x + C.potential x * ψ x ^ 2 + W x * ψ x ^ 2 ∧ (∫ (x : Fin 18 → Space), kinetic C.mass ψ x + C.potential x * ψ x ^ 2 + W x * ψ x ^ 2) + -2.759905 ≤ C.energy ψ
    exact cmpI _ W _ _ _ (by norm_num) (by norm_num) s.2.2.2 (fun _=>sq_nonneg _) m (Wb h)
  have a : C.groundEnergy+(-11.206527) ≤ S.groundEnergy := cmpS _ _ _ _ _ (by norm_num) k
  have b : S.groundEnergy+ -2.759905 ≤ C.groundEnergy := cmpS _ _ _ _ _ (by norm_num) fun x s=>(k x s).symm
  have q : quantity=S.groundEnergy-C.groundEnergy := rfl
  unfold Claim
  --> ⊢ -11.206527 ≤ quantity ∧ ¬2.7599051 ≤ quantity
  constructor <;> linarith
end
```
